# HeN²⁺: fourth level: bounds proved in Lean

## Problem

I want rigorous lower and upper bounds on the fourth lowest energy level, in hartree, of HeN²⁺ with its nuclei 1.8 bohr apart, among states with the symmetry ⁴Σ⁺ (total spin 3/2, orbital angular momentum 0 about the axis, even under reflection in a plane that contains the axis). Each multiplet counts as one level. The Hamiltonian is the nonrelativistic Coulomb one, with fixed point nuclei, and the energy includes their repulsion. The Lean file below gives their positions in bohr.

## Result

The exact value is between -234.615 and 7.778.

## The claim in Lean 4

```lean
import Mathlib

open MeasureTheory

abbrev Space := EuclideanSpace ℝ (Fin 3)

/-- `N` quantum particles: their masses, their potential energy, and a condition on their wave function. -/
structure Particles (N : ℕ) where
  mass : Fin N → ℝ
  potential : (Fin N → Space) → ℝ
  Allowed : ((Fin N → Space) → ℝ) → Prop

def Particles.IsState {N : ℕ} (S : Particles N) (ψ : (Fin N → Space) → ℝ) : Prop :=
  ContDiff ℝ (⊤ : ℕ∞) ψ ∧ HasCompactSupport ψ ∧ S.Allowed ψ ∧ ∫ x, ψ x ^ 2 = 1

noncomputable def kinetic {N : ℕ} (mass : Fin N → ℝ) (ψ : (Fin N → Space) → ℝ)
    (x : Fin N → Space) : ℝ :=
  ∑ i, ∑ k, fderiv ℝ ψ x (Pi.single i (EuclideanSpace.single k 1)) ^ 2 / (2 * mass i)

noncomputable def Particles.energy {N : ℕ} (S : Particles N) (ψ : (Fin N → Space) → ℝ) : ℝ :=
  ∫ x, (kinetic S.mass ψ x + S.potential x * ψ x ^ 2)

noncomputable def Particles.groundEnergy {N : ℕ} (S : Particles N) : ℝ :=
  sInf (S.energy '' {ψ | S.IsState ψ})

/-- The Pauli principle for electrons, of which the first `up` have spin up and the rest spin down. -/
def Pauli {N : ℕ} (up : ℕ) (ψ : (Fin N → Space) → ℝ) : Prop :=
  ∀ i j : Fin N, i ≠ j → (i.val < up ↔ j.val < up) → ∀ x, ψ (x ∘ Equiv.swap i j) = -ψ x

/-- The Coulomb energy of electrons at `x`, among nuclei given as (charge, position). -/
noncomputable def coulomb {N : ℕ} (nuclei : List (ℝ × Space)) (x : Fin N → Space) : ℝ :=
  ∑ i, ((∑ j ∈ Finset.Iio i, 1 / ‖x i - x j‖) - (nuclei.map fun n => n.1 / ‖x i - n.2‖).sum)

/-- The Coulomb repulsion of the nuclei, with each pair counted once. -/
noncomputable def nuclearRepulsion : List (ℝ × Space) → ℝ
  | [] => 0
  | n :: rest => (rest.map fun m => n.1 * m.1 / ‖n.2 - m.2‖).sum + nuclearRepulsion rest

/-- `N` electrons, `up` of them with spin up, among fixed nuclei. -/
noncomputable def molecule (N up : ℕ) (nuclei : List (ℝ × Space)) : Particles N where
  mass _ := 1
  potential x := coulomb nuclei x + nuclearRepulsion nuclei
  Allowed := Pauli up

/-- The same particles, with a further condition on their wave function. -/
def Particles.restrict {N : ℕ} (S : Particles N) (P : ((Fin N → Space) → ℝ) → Prop) : Particles N :=
  { S with Allowed := fun ψ => S.Allowed ψ ∧ P ψ }

/-- The same particles, with `V` added to their potential energy. -/
def Particles.perturb {N : ℕ} (S : Particles N) (V : (Fin N → Space) → ℝ) : Particles N :=
  { S with potential := fun x => S.potential x + V x }

/-- The energy levels, by the min-max principle. They are counted from 0, with multiplicity. -/
noncomputable def Particles.level {N : ℕ} (S : Particles N) (k : ℕ) : ℝ :=
  sInf {E | ∃ ψ : Fin (k + 1) → (Fin N → Space) → ℝ, ∀ c : Fin (k + 1) → ℝ, ∑ a, c a ^ 2 = 1 →
    S.IsState (∑ a, c a • ψ a) ∧ S.energy (∑ a, c a • ψ a) ≤ E}

noncomputable def mean {N : ℕ} (f ψ : (Fin N → Space) → ℝ) : ℝ :=
  ∫ x, f x * ψ x ^ 2

/-- The value of `A` in the ground state, or its least value if there are several: the lower limit of
`A ψ` as the energy of `ψ` tends to the lowest. -/
noncomputable def Particles.groundValue {N : ℕ} (S : Particles N) (A : ((Fin N → Space) → ℝ) → ℝ) : ℝ :=
  sSup {a | ∃ ε > 0, ∀ ψ, S.IsState ψ → S.energy ψ ≤ S.groundEnergy + ε → a ≤ A ψ}

/-- Fock's condition that the spin can't be raised. With `Pauli up`, it makes the total spin exactly `up - N / 2`. -/
def PureSpin {N : ℕ} (up : ℕ) (ψ : (Fin N → Space) → ℝ) : Prop :=
  ∀ j : Fin N, up ≤ j.val → ∀ x, ψ x = ∑ i : Fin N with i.val < up, ψ (x ∘ Equiv.swap i j)

/-- Applying `g` to all the positions at once multiplies `ψ` by `s`. -/
def HasSign {N : ℕ} (g : Space → Space) (s : ℝ) (ψ : (Fin N → Space) → ℝ) : Prop :=
  ∀ x, ψ (g ∘ x) = s * ψ x

noncomputable def rotateAboutZ (θ : ℝ) (r : Space) : Space :=
  !₂[Real.cos θ * r 0 - Real.sin θ * r 1, Real.sin θ * r 0 + Real.cos θ * r 1, r 2]

/-- `ψ` combines only the total orbital angular momenta `m` and `-m` about the z axis. -/
def HasAxialMomentum {N : ℕ} (m : ℕ) (ψ : (Fin N → Space) → ℝ) : Prop :=
  ∀ θ x, ψ (rotateAboutZ θ ∘ x) + ψ (rotateAboutZ (-θ) ∘ x) = 2 * Real.cos (m * θ) * ψ x

noncomputable def nuclei : List (ℝ × Space) :=
  [(7, !₂[0, 0, -0.4]), (2, !₂[0, 0, 1.4])]

noncomputable def states : Particles 7 :=
  (molecule 7 5 nuclei).restrict fun ψ =>
    PureSpin 5 ψ ∧
    HasAxialMomentum 0 ψ ∧
    HasSign (fun r => !₂[r 0, -r 1, r 2]) 1 ψ

noncomputable def quantity : ℝ :=
  states.level 3

def Claim (bound : ℝ) : Prop :=
  bound ≤ quantity
```

No numerical facts are assumed, so `Facts` below is just `True`.

## Proof

Comments that start with `-->` or `/->` are Lean's own output: what is new in the first goal and its hypotheses before the next tactic, apart from very long entries. In them, … is a subterm that hasn't changed since that goal or hypothesis was last shown.

```lean
set_option maxHeartbeats 1000000
noncomputable section
open Filter Topology
abbrev X := Fin 7 → Space
structure G (p:X→ℝ):Prop where
 d : ContDiff ℝ (⊤:ℕ∞) p
 s : HasCompactSupport p
variable {p:X→ℝ}
lemma cs {f:X→ℝ} (h:HasCompactSupport f):HasCompactSupport fun x=>f x^2:=by
 simp only [sq];exact h.mul_left
lemma G.i (h:G p) {f:X→ℝ} (c:Continuous f): Integrable fun x=>f x*p x^2 :=
 (c.mul (h.d.continuous.fun_pow 2)).integrable_of_hasCompactSupport (cs h.s).mul_left
lemma G.c (h:G p) (v:X): Continuous fun x=>fderiv ℝ p x v :=
 (h.d.continuous_fderiv (by simp)).clm_apply continuous_const
lemma G.j (h:G p) (v:X): Integrable fun x=>fderiv ℝ p x v^2 :=
 ((h.c v).fun_pow 2).integrable_of_hasCompactSupport (cs (h.s.fderiv_apply ℝ v))
def P (f:X→ℝ) := Integrable f ∧ 0≤∫ x,f x
lemma P.m {f g} (h:P f) (i:Integrable g) (l:∀ᵐ x,f x≤g x):P g := ⟨i,h.2.trans (integral_mono_ae h.1 i l)⟩
lemma P.a {f g} (h:P f) (i:P g):P fun x=>f x+g x := ⟨h.1.add i.1,by rw [integral_add h.1 i.1];/-> ⊢ 0 ≤ (∫ (a : X), f a) + ∫ (a : X), g a -/ exact add_nonneg h.2 i.2⟩
lemma P.c {f} (h:P f) (c:ℝ) (i:0≤c):P fun x=>c*f x := ⟨h.1.const_mul c,by rw [integral_const_mul];/-> ⊢ 0 ≤ c * ∫ (a : X), f a -/ exact mul_nonneg i h.2⟩
lemma Ps {n} {f:Fin n→X→ℝ} (h:∀i,P (f i)):P fun x=>∑i,f i x := …  -- left out, as it's much like another proof
lemma ibp (h:G p) {F:X→ℝ} (d:ContDiff ℝ 1 F) (v:X):P fun x=>fderiv ℝ p x v^2+(F x^2-fderiv ℝ F x v)*p x^2 := by
 have c:Continuous fun x=>fderiv ℝ F x v := (d.continuous_fderiv (by simp)).clm_apply continuous_const
 have dp:=h.d.differentiable (by simp)
 --> dp : Differentiable ℝ p
 have e (x):fderiv ℝ (fun x=>p x^2) x v=2*p x*fderiv ℝ p x v := by
  rw [((dp x).hasFDerivAt.pow 2).fderiv];/-> ⊢ ((2 • p x ^ (2 - 1)) • fderiv ℝ p x) v = 2 * p x * (fderiv ℝ p x) v -/ simp
 have i:Integrable fun x=>F x*fderiv ℝ (fun x=>p x^2) x v := by
  simp only [e]
  --> ⊢ Integrable (fun x => F x * (2 * p x * (fderiv ℝ p x) v)) volume
  exact (d.continuous.mul ((continuous_const.mul dp.continuous).mul (h.c v))).integrable_of_hasCompactSupport (h.s.fderiv_apply ℝ v).mul_left.mul_left
 have b:=integral_mul_fderiv_eq_neg_fderiv_mul_of_integrable (h.i c) i (h.i d.continuous) (fun x _=>d.differentiable (by simp) x) (fun x _=>(dp x).pow 2)
 --> b : ∫ (x : X), F x * (fderiv ℝ (fun x => p x ^ 2) x) v = -∫ (x : X), (fderiv ℝ F x) v * p x ^ 2
 have q:P fun x=> -(F x*fderiv ℝ (fun x=>p x^2) x v+fderiv ℝ F x v*p x^2) := ⟨(i.add (h.i c)).neg,by rw [integral_neg,integral_add i (h.i c),b];/-> ⊢ 0 ≤ -((-∫ (x : X), (fderiv ℝ F x) v * p x ^ 2) + ∫ (a : X), (fderiv ℝ F a) v * p a ^ 2) -/ simp⟩
 refine q.m ((h.j v).add (h.i ((d.continuous.pow 2).sub c))) (.of_forall fun x=>?_)
 --> x : X  ⊢ -(F x * (fderiv ℝ (fun x => p x ^ 2) x) v + (fderiv ℝ F x) v * p x ^ 2) ≤ …
 rw [e];/-> ⊢ -(F x * (2 * p x * (fderiv ℝ p x) v) + (fderiv ℝ F x) v * p x ^ 2) ≤ … -/ nlinarith [sq_nonneg (fderiv ℝ p x v+F x*p x)]
def u (r:ℝ):ℝ := max (1.8-3.24*r) (-1.8)
lemma uu {r s d:ℝ} (a:0≤r) (b:0≤ s) (c:0<d) (l:d≤r+s):u r+u s≤1/d := by
 have:0<1/d:=by positivity
 have:3.6-3.24*d≤1/d:=by rw [le_div_iff₀ c];/-> ⊢ (3.6 - 3.24 * d) * d ≤ 1 -/ nlinarith [sq_nonneg (1.8*d-1)]
 unfold u;simp only [max_def];/-> ⊢ ((if 1.8 - 3.24 * r ≤ -1.8 then -1.8 else 1.8 - 3.24 * r) + if 1.8 - 3.24 * s ≤ -1.8 then -1.8 else 1.8 - 3.24 * s) ≤ 1 / d -/ split_ifs <;> linarith
def q (r:ℝ):ℝ:=9/(r*(1+0.365*r))
def w (r:ℝ):ℝ:=9*(1+0.73*r)/(r^3*(1+0.365*r)^2)
def W (r:ℝ):ℝ:=69.255+12*u r-18/r
lemma rad {r:ℝ} (h:0<r):(q r^2+w r)*r^2-3*q r≤W r := by
 have e:(q r^2+w r)*r^2-3*q r=(90.855+2.39805*r)/(1+0.365*r)^2-18/r:=by unfold q w;field_simp;/-> ⊢ 9 * (9 * r + (1 + r * 0.73) - (1 + r * 0.365) * 3) = r * (90.855 + r * 2.39805) - (1 + r * 0.365) ^ 2 * 18 -/ ring
 rw [e,W,sub_le_sub_iff_right,div_le_iff₀ (by positivity),u,max_def]
 --> ⊢ 90.855 + 2.39805 * r ≤ (69.255 + 12 * if 1.8 - 3.24 * r ≤ -1.8 then -1.8 else 1.8 - 3.24 * r) * (1 + 0.365 * r) ^ 2
 split_ifs with l
 --> l : 1.8 - 3.24 * r ≤ -1.8  ⊢ 90.855 + 2.39805 * r ≤ (69.255 + 12 * -1.8) * (1 + 0.365 * r) ^ 2
 · nlinarith [sq_nonneg (r-10/9)]
 --> l : ¬1.8 - 3.24 * r ≤ -1.8
 --> ⊢ 90.855 + 2.39805 * r ≤ (69.255 + 12 * (1.8 - 3.24 * r)) * (1 + 0.365 * r) ^ 2
 · have a:0<10/9-r:=by linarith
   nlinarith [mul_pos h a,mul_pos h (mul_pos h a)]
def ro (e:ℝ) (y:Space):ℝ:=√(∑k,y k^2+e)
def vv (i:Fin 7) (k:Fin 3):X:=Pi.single i (EuclideanSpace.single k 1)
def T (p:X→ℝ) (i:Fin 7) (x:X):ℝ:=∑k,fderiv ℝ p x (vv i k)^2
lemma G.t (h:G p) (i):Integrable (T p i):=integrable_finset_sum _ fun _ _=>h.j _
lemma reg (h:G p) (i) (a:Space) {e:ℝ} (he:0<e):P fun x=>T p i x+W (ro e (x i-a))*p x^2 := by
 have z (y):0<ro e y:=by unfold ro;/-> ⊢ 0 < √(∑ k, y.ofLp k ^ 2 + e) -/ positivity
 have d:ContDiff ℝ 1 fun x:X=>ro e (x i-a):=ContDiff.sqrt (by fun_prop) (fun x=>by positivity)
 have D (k):ContDiff ℝ 1 fun x:X=>(x i-a) k*q (ro e (x i-a)):=
  ContDiff.mul (by fun_prop) (contDiff_const.div (d.mul (contDiff_const.add (contDiff_const.mul d))) fun x=>by have:=z (x i-a);/-> k : Fin 3;  x : X;  this : 0 < ro e (x i - a)  ⊢ ro e (x i - a) * (1 + 0.365 * ro e (x i - a)) ≠ 0 -/ positivity)
 have E (k) (x:X):fderiv ℝ (fun x:X=>(x i-a) k*q (ro e (x i-a))) x (vv i k)=q (ro e (x i-a))-(x i-a) k^2*w (ro e (x i-a)):=by
  have A:=((D k).differentiable (by simp) x).hasFDerivAt.hasLineDerivAt (vv i k)
  --> A : HasLineDerivAt ℝ (fun x => (x i - a).ofLp k * q (ro e (x i - a))) ((fderiv ℝ (fun x => (x i - a).ofLp k * q (ro e (x i - a))) x) (vv i k)) x (vv i k)
  have B (l):HasDerivAt (fun t:ℝ=>((x+t•vv i k) i-a) l) (if l=k then 1 else 0) 0:=by
   by_cases c:l=k
   --> c : l = k
   · simpa [vv,c] using (hasDerivAt_id' (0:ℝ)).const_add (x i k)
   --> c : ¬l = k
   · simpa [vv,c] using hasDerivAt_const (0:ℝ) (x i l)
  have C:HasDerivAt (fun t:ℝ=>ro e ((x+t•vv i k) i-a)) ((x i-a) k/ro e (x i-a)) 0:=by
   refine (((HasDerivAt.fun_sum (u:=Finset.univ) fun l _=>(B l).fun_pow 2).add_const e).sqrt (by positivity)).congr_deriv ?_
   --> ⊢ (∑ i_1, ↑2 * ((x + 0 • vv i k) i - a).ofLp i_1 ^ (2 - 1) * if i_1 = k then 1 else 0) / (2 * √(∑ i_1, ((x + 0 • vv i k) i - a).ofLp i_1 ^ 2 + e)) = (x i - a).ofLp k / ro e (x i - a)
   simp [ro,mul_div_mul_left]
  have H:=(B k).fun_mul ((hasDerivAt_const (0:ℝ) (9:ℝ)).fun_div (C.fun_mul ((C.const_mul 0.365).const_add 1)) (by have:=z ((x+(0:ℝ)•vv i k) i-a);/-> this : 0 < ro e ((x + 0 • vv i k) i - a)  ⊢ ro e ((x + 0 • vv i k) i - a) * (1 + 0.365 * ro e ((x + 0 • vv i k) i - a)) ≠ 0 -/ positivity))
  refine (HasDerivAt.unique A H).trans ?_
  have:=z (x i-a)
  --> this : 0 < ro e (x i - a)  ⊢ (long)
  simp only [zero_smul,add_zero,if_true,q,w];field_simp;/-> ⊢ 9 * ro e (x i - a) ^ 2 * (1 + ro e (x i - a) * 0.365) + (x i - a).ofLp k * (ro e (x i - a) ^ 2 * (1 + ro e (x i - a) * 0.365) * 0 - 9 * (x i - a).ofLp k * (1 + ro e (x i - a) * 0.365 + ro e (x i - a) * 0.365)) = 9 * (ro e (x i - a) ^ 2 * (1 + ro e (x i - a) * 0.365) - (x i - a).ofLp k ^ 2 * (1 + ro e (x i - a) * 0.73)) -/ ring
 have c:=d.continuous
 --> c : Continuous fun x => ro e (x i - a)
 refine (Ps fun k=>ibp h (D k) (vv i k)).m ((h.t i).add (h.i (Continuous.sub (by unfold u;fun_prop) (continuous_const.div c fun _=>(z _).ne')))) (.of_forall fun x=>?_)
 --> x : X
 --> ⊢ ∑ i_1, ((fderiv ℝ p x) (vv i i_1) ^ 2 + (((x i - a).ofLp i_1 * q (ro e (x i - a))) ^ 2 - (fderiv ℝ (fun x => (x i - a).ofLp i_1 * q (ro e (x i - a))) x) (vv i i_1)) * p x ^ 2) ≤ …
 simp only [E,T]
 --> ⊢ ∑ x_1, ((fderiv ℝ p x) (vv i x_1) ^ 2 + (((x i - a).ofLp x_1 * q (ro e (x i - a))) ^ 2 - (q (ro e (x i - a)) - (x i - a).ofLp x_1 ^ 2 * w (ro e (x i - a)))) * p x ^ 2) ≤ ∑ k, (fderiv ℝ p x) (vv i k) ^ 2 + W (ro e (x i - a)) * p x ^ 2
 generalize x i-a=y
 --> y : Space
 --> ⊢ ∑ x_1, ((fderiv ℝ p x) (vv i x_1) ^ 2 + ((y.ofLp x_1 * q (ro e y)) ^ 2 - (q (ro e y) - y.ofLp x_1 ^ 2 * w (ro e y))) * p x ^ 2) ≤ ∑ k, (fderiv ℝ p x) (vv i k) ^ 2 + W (ro e y) * p x ^ 2
 have Z:=z y
 --> Z : 0 < ro e y
 have l:∑k,y k^2≤ro e y^2:=by rw [ro,Real.sq_sqrt (by positivity)];/-> ⊢ ∑ k, y.ofLp k ^ 2 ≤ ∑ k, y.ofLp k ^ 2 + e -/ linarith
 have m:=mul_le_mul_of_nonneg_left l (show 0≤q (ro e y)^2+w (ro e y) by unfold w;/-> ⊢ 0 ≤ q (ro e y) ^ 2 + 9 * (1 + 0.73 * ro e y) / (ro e y ^ 3 * (1 + 0.365 * ro e y) ^ 2) -/ positivity)
 --> m : (q (ro e y) ^ 2 + w (ro e y)) * ∑ k, y.ofLp k ^ 2 ≤ (q (ro e y) ^ 2 + w (ro e y)) * ro e y ^ 2
 have n:=mul_le_mul_of_nonneg_right ((sub_le_sub_right m _).trans (rad Z)) (sq_nonneg (p x))
 --> n : ((q (ro e y) ^ 2 + w (ro e y)) * ∑ k, y.ofLp k ^ 2 - 3 * q (ro e y)) * p x ^ 2 ≤ W (ro e y) * p x ^ 2
 simp only [Fin.sum_univ_three] at n ⊢;/-> n : ((q (ro e y) ^ 2 + w (ro e y)) * (y.ofLp 0 ^ 2 + y.ofLp 1 ^ 2 + y.ofLp 2 ^ 2) - 3 * q (ro e y)) * p x ^ 2 ≤ W (ro e y) * p x ^ 2  ⊢ (long) -/ linarith
lemma sing (h:G p) (i) (a:Space):Integrable fun x:X=>‖x i-a‖⁻¹*p x^2:=by
 obtain ⟨R,hR⟩:=h.s.isBounded.subset_ball (fun _=>a)
 --> R : ℝ;  hR : tsupport p ⊆ Metric.ball (fun x => a) R
 have A:IntegrableOn (fun y:Space=>‖y‖⁻¹) (Metric.ball 0 R):=by
  refine integrableOn_ball_of_norm_le_rpow (C:=1) (α:=1) ?_ ?_ ?_ ?_
  --> ⊢ 1 ≤ Module.finrank ℝ Space
  · simp
  --> ⊢ 1 < ↑(Module.finrank ℝ Space)
  · simp
  --> ⊢ ∀ᵐ (x : Space) ∂volume.restrict (Metric.ball 0 R), ‖‖x‖⁻¹‖ ≤ 1 * ‖x‖ ^ (-1)
  · simp [Real.rpow_neg_one]
  --> ⊢ AEStronglyMeasurable (fun y => ‖y‖⁻¹) volume
  · exact measurable_norm.inv.aestronglyMeasurable
 let f (j:Fin 7):=(Metric.ball (0:Space) R).indicator fun y=>if j=i then ‖y‖⁻¹ else 1
 have B (j):Integrable (f j):=by
  apply (integrable_indicator_iff measurableSet_ball).2
  --> ⊢ IntegrableOn (fun y => if j = i then ‖y‖⁻¹ else 1) (Metric.ball 0 R) volume
  by_cases c:j=i
  --> c : j = i
  · simpa [c] using A
  --> c : ¬j = i
  · simp only [c,if_false];/-> ⊢ IntegrableOn (fun y => 1) (Metric.ball 0 R) volume -/ exact integrableOn_const measure_ball_lt_top.ne
 have C:Integrable fun x:X=>∏j,f j (x j-a):=Integrable.fintype_prod fun j=>(B j).comp_sub_right a
 obtain ⟨M,m⟩:=h.s.exists_bound_of_continuous h.d.continuous
 --> M : ℝ;  m : ∀ (x : X), ‖p x‖ ≤ M
 have s:=h.d.continuous.aestronglyMeasurable (μ:=volume)
 --> s : AEStronglyMeasurable p volume
 refine ((C.mul_bdd s (.of_forall m)).mul_bdd s (.of_forall m)).congr (.of_forall fun x=>?_)
 --> x : X  ⊢ (fun x => (∏ j, f j (x j - a)) * p x * p x) x = (fun x => ‖x i - a‖⁻¹ * p x ^ 2) x
 by_cases c:p x=0
 --> c : p x = 0
 · simp [c]
 --> c : ¬p x = 0
 have l (j):‖x j-a‖<R:=by
  rw [←dist_eq_norm];/-> ⊢ dist (x j) a < R -/ exact (dist_le_pi_dist x (fun _=>a) j).trans_lt (hR (subset_tsupport _ c))
 simp [f,Set.indicator,l,sq,mul_assoc]
lemma one (h:G p) (a:Space) (i):P fun x=>T p i x+W ‖x i-a‖*p x^2:=by
 let r (n:ℕ) (x:X):=ro (1/(n+1)) (x i-a)
 let F n x:=T p i x+W (r n x)*p x^2
 have A (n):P (F n):=reg h i a (by positivity)
 have N:∀ᵐ x:X,0<‖x i-a‖:=by
  filter_upwards [Measure.ae_eval_ne (fun _:Fin 7=>(volume:Measure Space)) i a] with x c
  --> x : X;  c : x i ≠ a
  exact norm_pos_iff.2 (sub_ne_zero.2 c)
 have e (y:Space):‖y‖=ro 0 y:=by simp [ro,EuclideanSpace.norm_eq]
 have L:∀ᵐ x,Tendsto (F · x) atTop (𝓝 (T p i x+W ‖x i-a‖*p x^2)):=by
  filter_upwards [N] with x c
  --> x : X;  c : 0 < ‖x i - a‖
  have c':=c.ne'
  --> c' : ‖x i - a‖ ≠ 0
  have b:ContinuousAt W ‖x i-a‖:=by unfold W u;/-> ⊢ ContinuousAt (fun r => 69.255 + 12 * max (1.8 - 3.24 * r) (-1.8) - 18 / r) ‖x i - a‖ -/ fun_prop (disch:=assumption)
  refine ((b.tendsto.comp ?_).mul_const _).const_add _
  --> ⊢ Tendsto (fun x_1 => r x_1 x) atTop (𝓝 ‖x i - a‖)
  rw [e];/-> ⊢ Tendsto (fun x_1 => r x_1 x) atTop (𝓝 (ro 0 (x i - a))) -/ exact (tendsto_one_div_add_atTop_nhds_zero_nat.const_add _).sqrt
 let b x:=‖T p i x‖+(100*p x^2+18*(‖x i-a‖⁻¹*p x^2))
 have I:Integrable b:=(h.t i).norm.add ((h.i continuous_const).add ((sing h i a).const_mul _))
 have B (n):∀ᵐ x,‖F n x‖≤b x:=by
  filter_upwards [N] with x c
  --> x : X;  c : 0 < ‖x i - a‖
  have l:‖x i-a‖≤r n x:=by rw [e];unfold r ro;gcongr;/-> ⊢ 0 ≤ 1 / (↑n + 1) -/ positivity
  have z:=c.trans_le l
  --> z : 0 < r n x
  have:18/r n x≤18*‖x i-a‖⁻¹:=by rw [←div_eq_mul_inv];/-> ⊢ 18 / r n x ≤ 18 / ‖x i - a‖ -/ gcongr
  have:0<18/r n x:=by positivity
  have k:|W (r n x)|≤100+18*‖x i-a‖⁻¹:=by
   rw [abs_le,W,u,max_def];/-> ⊢ -(100 + 18 * ‖x i - a‖⁻¹) ≤ (69.255 + 12 * if 1.8 - 3.24 * r n x ≤ -1.8 then -1.8 else 1.8 - 3.24 * r n x) - 18 / r n x ∧ (69.255 + 12 * if 1.8 - 3.24 * r n x ≤ -1.8 then -1.8 else 1.8 - 3.24 * r n x) - 18 / r n x ≤ 100 + 18 * ‖x i - a‖⁻¹ -/ split_ifs <;> constructor <;> linarith
  refine (norm_add_le _ _).trans (add_le_add le_rfl ?_)
  --> ⊢ ‖W (r n x) * p x ^ 2‖ ≤ 100 * p x ^ 2 + 18 * (‖x i - a‖⁻¹ * p x ^ 2)
  rw [Real.norm_eq_abs,abs_mul,abs_sq];/-> ⊢ |W (r n x)| * p x ^ 2 ≤ 100 * p x ^ 2 + 18 * (‖x i - a‖⁻¹ * p x ^ 2) -/ nlinarith [sq_nonneg (p x)]
 refine ⟨I.mono' (aestronglyMeasurable_of_tendsto_ae _ (fun n=>(A n).1.1) L) ?_,ge_of_tendsto' (tendsto_integral_of_dominated_convergence b (fun n=>(A n).1.1) I B L) fun n=>(A n).2⟩
 --> ⊢ ∀ᵐ (a_1 : X), ‖T p i a_1 + W ‖a_1 i - a‖ * p a_1 ^ 2‖ ≤ b a_1
 filter_upwards [L,ae_all_iff.2 B] with x l m
 --> x : X;  l : Tendsto (fun x_1 => F x_1 x) atTop (𝓝 (T p i x + W ‖x i - a‖ * p x ^ 2))
 --> m : ∀ (i : ℕ), ‖F i x‖ ≤ b x  ⊢ ‖T p i x + W ‖x i - a‖ * p x ^ 2‖ ≤ b x
 exact le_of_tendsto' l.norm m
lemma dis (i j:Fin 7):∀ᵐ x:X,i≠j→x i≠x j:=by
 by_cases c:i=j
 --> c : i = j
 · simp [c]
 --> c : ¬i = j
 have:=Measure.addHaar_submodule (volume:Measure X) (LinearMap.eqLocus (LinearMap.proj i:X→ₗ[ℝ]Space) (LinearMap.proj j)) (by
  --> ⊢ (LinearMap.proj i).eqLocus (LinearMap.proj j) ≠ ⊤
  intro h
  --> h : (LinearMap.proj i).eqLocus (LinearMap.proj j) = ⊤  ⊢ False
  have:=Submodule.eq_top_iff'.1 h (vv j 0)
  --> this : vv j 0 ∈ (LinearMap.proj i).eqLocus (LinearMap.proj j)
  simp [vv,c,eq_comm (a:=(0:Space))] at this)
 --> this : volume ↑((LinearMap.proj i).eqLocus (LinearMap.proj j)) = 0
 filter_upwards [measure_eq_zero_iff_ae_notMem.1 this] with x h _ using h
lemma nr:nuclearRepulsion nuclei=70/9:=by
 have:‖(!₂[0,0,-0.4]-!₂[0,0,1.4]:Space)‖=1.8:=by
  rw [EuclideanSpace.norm_eq,Real.sqrt_eq_iff_mul_self_eq_of_pos (by norm_num)]
  --> ⊢ 1.8 * 1.8 = ∑ i, ‖(!₂[0, 0, -0.4] - !₂[0, 0, 1.4]).ofLp i‖ ^ 2
  simp [Fin.sum_univ_three];/-> ⊢ 1.8 * 1.8 = (-0.4 - 1.4) ^ 2 -/ norm_num
 simp [nuclearRepulsion,nuclei,this];/-> ⊢ 7 * 2 / 1.8 = 70 / 9 -/ norm_num
def H (p:X→ℝ) (x:X):ℝ:=(∑i,T p i x)/2+(coulomb nuclei x+70/9)*p x^2
lemma en:states.energy p=∫x,H p x:=by
 simp [Particles.energy,states,Particles.restrict,molecule,nr,H,kinetic,T,vv,Finset.sum_div]
lemma low (s:states.IsState p):-234.615≤ states.energy p:=by
 have h:G p:=⟨s.1,s.2.1⟩
 rw [en]
 --> ⊢ -234.615 ≤ ∫ (x : X), H p x
 by_cases I:Integrable (H p)
 swap
 --> I : ¬Integrable (H p) volume
 · rw [integral_undef I];/-> ⊢ -234.615 ≤ 0 -/ norm_num
 --> I : Integrable (H p) volume
 have J:=h.i (continuous_const (y:=234.615))
 --> J : Integrable (fun x => 234.615 * p x ^ 2) volume
 have A:P fun x=>H p x+234.615*p x^2:=by
  refine (((Ps (one h !₂[0,0,-0.4])).c (7/18) (by norm_num)).a ((Ps (one h !₂[0,0,1.4])).c (1/9) (by norm_num))).m (I.add J) ?_
  --> ⊢ ∀ᵐ (x : X), 7 / 18 * ∑ i, (T p i x + W ‖x i - !₂[0, 0, -0.4]‖ * p x ^ 2) + 1 / 9 * ∑ i, (T p i x + W ‖x i - !₂[0, 0, 1.4]‖ * p x ^ 2) ≤ H p x + 234.615 * p x ^ 2
  filter_upwards [ae_all_iff.2 fun i=>ae_all_iff.2 (dis i)] with x d
  --> x : X;  d : ∀ (i i_1 : Fin 7), i ≠ i_1 → x i ≠ x i_1
  have B (a:Space):6*∑i,u ‖x i-a‖≤∑i,∑j∈Finset.Iio i,1/‖x i-x j‖:=by
   refine le_trans ?_ (Finset.sum_le_sum fun i _=>Finset.sum_le_sum fun j m=>uu (norm_nonneg (x i-a)) (norm_nonneg (x j-a)) (norm_pos_iff.2 (sub_ne_zero.2 (d i j (Finset.mem_Iio.1 m).ne'))) (by simpa using norm_sub_le (x i-a) (x j-a)))
   --> ⊢ 6 * ∑ i, u ‖x i - a‖ ≤ ∑ i, ∑ i_1 < i, (u ‖x i - a‖ + u ‖x i_1 - a‖)
   simp only [←Finset.filter_gt_eq_Iio,Finset.sum_filter,Fin.sum_univ_seven,Fin.reduceLT,if_true,if_false];linarith
  have C a:=mul_le_mul_of_nonneg_right (B a) (sq_nonneg (p x))
  --> C : ∀ (a : Space), (6 * ∑ i, u ‖x i - a‖) * p x ^ 2 ≤ (∑ i, ∑ j < i, 1 / ‖x i - x j‖) * p x ^ 2
  have a:=C !₂[0,0,-0.4]
  --> a : (6 * ∑ i, u ‖x i - !₂[0, 0, -0.4]‖) * p x ^ 2 ≤ (∑ i, ∑ j < i, 1 / ‖x i - x j‖) * p x ^ 2
  have b:=C !₂[0,0,1.4]
  --> b : (6 * ∑ i, u ‖x i - !₂[0, 0, 1.4]‖) * p x ^ 2 ≤ (∑ i, ∑ j < i, 1 / ‖x i - x j‖) * p x ^ 2
  simp only [H,W,coulomb,nuclei,List.map,List.sum_cons,List.sum_nil,Fin.sum_univ_seven,div_eq_mul_inv] at a b ⊢
  linarith [sq_nonneg (p x)]
 have:=A.2
 --> this : 0 ≤ ∫ (x : X), (fun x => H p x + 234.615 * p x ^ 2) x
 rw [integral_add I J,integral_const_mul,s.2.2.2] at this;/-> this : 0 ≤ (∫ (a : X), H p a) + 234.615 * 1 -/ linarith
def cc:ℝ:=√(1/2^21)
def dl (p:X→ℝ) (x:X):ℝ:=cc*p ((2⁻¹:ℝ)•x)
lemma sc (f:X→ℝ):∫x,cc^2*f ((2⁻¹:ℝ)•x)=∫x,f x:=by
 rw [integral_const_mul,Measure.integral_comp_smul,cc,Real.sq_sqrt (by positivity)]
 --> ⊢ 1 / 2 ^ 21 * |(2⁻¹ ^ Module.finrank ℝ X)⁻¹| • ∫ (x : X), f x = ∫ (x : X), f x
 norm_num [Module.finrank_pi_fintype];/-> ⊢ 1 / 2097152 * (2097152 * ∫ (x : X), f x) = ∫ (x : X), f x -/ ring
lemma ds (s:states.IsState p):states.IsState (dl p):=by
 obtain ⟨d,c,⟨a,b,e,f⟩,n⟩:=s
 --> d : ContDiff ℝ (↑⊤) p;  c : HasCompactSupport p;  n : ∫ (x : Fin 7 → Space), p x ^ 2 = 1
 --> a : (molecule 7 5 nuclei).Allowed p;  b : PureSpin 5 p;  e : HasAxialMomentum 0 p
 --> f : HasSign (fun r => !₂[r.ofLp 0, -r.ofLp 1, r.ofLp 2]) 1 p
 refine ⟨by unfold dl;fun_prop,(c.comp_smul (c:=(2⁻¹:ℝ)) (by norm_num)).mul_left,⟨?_,?_,?_,?_⟩,?_⟩
 --> ⊢ (molecule 7 5 nuclei).Allowed (dl p)
 · intro i j h k x
   --> i j : Fin 7;  h : i ≠ j;  k : ↑i < 5 ↔ ↑j < 5;  x : Fin 7 → Space
   --> ⊢ dl p (x ∘ ⇑(Equiv.swap i j)) = -dl p x
   exact (congrArg (cc*·) (a i j h k ((2⁻¹:ℝ)•x))).trans (mul_neg _ _)
 --> ⊢ PureSpin 5 (dl p)
 · intro j h x
   --> j : Fin 7;  h : 5 ≤ ↑j;  x : Fin 7 → Space  ⊢ dl p x = ∑ i with ↑i < 5, dl p (x ∘ ⇑(Equiv.swap i j))
   exact (congrArg (cc*·) (b j h ((2⁻¹:ℝ)•x))).trans (Finset.mul_sum _ _ _)
 --> ⊢ HasAxialMomentum 0 (dl p)
 · intro t x
   --> t : ℝ;  x : Fin 7 → Space
   --> ⊢ dl p (rotateAboutZ t ∘ x) + dl p (rotateAboutZ (-t) ∘ x) = 2 * Real.cos (↑0 * t) * dl p x
   have r (t):(2⁻¹:ℝ)•(rotateAboutZ t∘x)=rotateAboutZ t∘((2⁻¹:ℝ)•x):=by
    ext i k;/-> i : Fin 7;  k : Fin 3  ⊢ ((2⁻¹ • rotateAboutZ t ∘ x) i).ofLp k = ((rotateAboutZ t ∘ (2⁻¹ • x)) i).ofLp k -/ fin_cases k <;> simp [rotateAboutZ] <;> ring
   simp only [dl,r];/-> ⊢ cc * p (rotateAboutZ t ∘ (2⁻¹ • x)) + cc * p (rotateAboutZ (-t) ∘ (2⁻¹ • x)) = 2 * Real.cos (↑0 * t) * (cc * p (2⁻¹ • x)) -/ linear_combination cc*e t ((2⁻¹:ℝ)•x)
 --> ⊢ HasSign (fun r => !₂[r.ofLp 0, -r.ofLp 1, r.ofLp 2]) 1 (dl p)
 · intro x
   --> x : Fin 7 → Space  ⊢ dl p ((fun r => !₂[r.ofLp 0, -r.ofLp 1, r.ofLp 2]) ∘ x) = 1 * dl p x
   have:=f ((2⁻¹:ℝ)•x)
   --> this : p ((fun r => !₂[r.ofLp 0, -r.ofLp 1, r.ofLp 2]) ∘ (2⁻¹ • x)) = 1 * p (2⁻¹ • x)
   simp only [dl,one_mul] at this ⊢
   --> this : p ((fun r => !₂[r.ofLp 0, -r.ofLp 1, r.ofLp 2]) ∘ (2⁻¹ • x)) = p (2⁻¹ • x)
   --> ⊢ cc * p (2⁻¹ • (fun r => !₂[r.ofLp 0, -r.ofLp 1, r.ofLp 2]) ∘ x) = cc * p (2⁻¹ • x)
   rw [←this];congr 2;ext i k;/-> i : Fin 7;  k : Fin 3  ⊢ (… i).ofLp k = (((fun r => !₂[r.ofLp 0, -r.ofLp 1, r.ofLp 2]) ∘ (2⁻¹ • x)) i).ofLp k -/ fin_cases k <;> simp
 --> ⊢ ∫ (x : Fin 7 → Space), dl p x ^ 2 = 1
 · simp only [dl,mul_pow];/-> ⊢ ∫ (x : Fin 7 → Space), cc ^ 2 * p (2⁻¹ • x) ^ 2 = 1 -/ exact (sc fun x=>p x^2).trans n
def Q (x:X):ℝ:=∑i,∑j∈Finset.Iio i,1/‖x i-x j‖
def K (p:X→ℝ) (x:X):ℝ:=∑i,T p i x
lemma G.k (h:G p):Integrable (K p):=integrable_finset_sum _ fun i _=>h.t i
def U (p:X→ℝ) (x:X):ℝ:=K p x/2+Q x*p x^2
def V (p:X→ℝ) (x:X):ℝ:=∑i,(7*(‖x i-!₂[0,0,-0.4]‖⁻¹*p x^2)+2*(‖x i-!₂[0,0,1.4]‖⁻¹*p x^2))
lemma pair (h:G p) (i j:Fin 7) (n:j≠i):Integrable fun x:X=>1/‖x i-x j‖*p x^2:=by
 let l:X→ₗ[ℝ]X:=(LinearMap.single ℝ (fun _=>Space) i).comp (LinearMap.proj j)
 have z (x):l (l x)=0:=by simp [l,n]
 let e:X≃ₗ[ℝ]X:=LinearEquiv.ofLinear (1+l) (1-l) (LinearMap.ext fun x=>by simp [z]) (LinearMap.ext fun x=>by simp [z])
 let E:=e.toContinuousLinearEquiv
 have g:G (p∘E):=⟨h.d.comp E.contDiff,h.s.comp_homeomorph E.toHomeomorph⟩
 have I:Integrable (fun x:X=>1/‖x i-x j‖*p x^2) (Measure.map e.toLinearMap volume):=by
  refine (E.toHomeomorph.measurableEmbedding.integrable_map_iff).2 ((sing g i 0).congr (.of_forall fun x=>?_))
  --> x : X
  --> ⊢ (fun x => ‖x i - 0‖⁻¹ * (p ∘ ⇑E) x ^ 2) x = ((fun x => 1 / ‖x i - x j‖ * p x ^ 2) ∘ ⇑E.toHomeomorph) x
  simp [E,e,l,n]
 have d:=e.isUnit_det'.ne_zero
 --> d : LinearMap.det ↑e ≠ 0
 rw [Measure.map_linearMap_addHaar_eq_smul_addHaar _ d] at I
 --> I : Integrable (fun x => 1 / ‖x i - x j‖ * p x ^ 2) (ENNReal.ofReal |(LinearMap.det ↑e)⁻¹| • volume)
 exact (integrable_smul_measure (by simpa using d) ENNReal.ofReal_ne_top).1 I
lemma G.u (h:G p):Integrable (U p):=by
 refine (h.k.div_const _).add ?_
 --> ⊢ Integrable (fun x => Q x * p x ^ 2) volume
 simp only [Q,Finset.sum_mul]
 --> ⊢ Integrable (fun x => ∑ x_1, ∑ i < x_1, 1 / ‖x x_1 - x i‖ * p x ^ 2) volume
 exact integrable_finset_sum _ fun i _=>integrable_finset_sum _ fun j m=>pair h i j (Finset.mem_Iio.1 m).ne
lemma hu (s:states.IsState p):states.energy p≤(∫x,U p x)+70/9:=by
 have h:G p:=⟨s.1,s.2.1⟩
 have v:Integrable (V p):=integrable_finset_sum _ fun i _=>((sing h i _).const_mul _).add ((sing h i _).const_mul _)
 have J:=h.i (continuous_const (y:=70/9))
 --> J : Integrable (fun x => 70 / 9 * p x ^ 2) volume
 have e:H p=U p+((fun x=>70/9*p x^2)-V p):=by
  ext x;simp only [Pi.add_apply,Pi.sub_apply,H,U,V,K,Q,coulomb,nuclei,List.map,List.sum_cons,List.sum_nil,Fin.sum_univ_seven];/-> x : X  ⊢ (long) -/ ring
 rw [en,e]
 --> ⊢ ∫ (x : X), (U p + ((fun x => 70 / 9 * p x ^ 2) - V p)) x ≤ (∫ (x : X), U p x) + 70 / 9
 by_cases I:Integrable (U p)
 --> I : Integrable (U p) volume
 · rw [integral_add' I (J.sub v),integral_sub' J v,integral_const_mul,s.2.2.2]
   --> ⊢ (∫ (a : X), U p a) + (70 / 9 * 1 - ∫ (a : X), V p a) ≤ (∫ (x : X), U p x) + 70 / 9
   have:0≤∫x,V p x:=integral_nonneg fun x=>by unfold V;/-> x : X  ⊢ 0 x ≤ ∑ i, (7 * (‖x i - !₂[0, 0, -0.4]‖⁻¹ * p x ^ 2) + 2 * (‖x i - !₂[0, 0, 1.4]‖⁻¹ * p x ^ 2)) -/ positivity
   linarith
 --> I : ¬Integrable (U p) volume
 · rw [integral_undef I,integral_undef (mt (integrable_add_iff_integrable_left (J.sub v)).1 I)];/-> ⊢ 0 ≤ 0 + 70 / 9 -/ norm_num
lemma un (p):0≤∫x,U p x:=integral_nonneg fun x=>by unfold U K T Q;/-> ⊢ 0 x ≤ (∑ i, ∑ k, (fderiv ℝ p x) (vv i k) ^ 2) / 2 + (∑ i, ∑ j < i, 1 / ‖x i - x j‖) * p x ^ 2 -/ positivity
lemma de (h:G p):∫x,U (dl p) x≤(∫x,U p x)/2:=by
 have D (x v):fderiv ℝ (dl p) x v=cc/2*fderiv ℝ p ((2⁻¹:ℝ)•x) v:=by
  have k:HasFDerivAt (dl p) _ x:=((h.d.differentiable (by simp) _).hasFDerivAt.comp x ((hasFDerivAt_id (𝕜:=ℝ) x).const_smul (2⁻¹:ℝ))).const_mul cc
  --> k : HasFDerivAt (dl p) (cc • fderiv ℝ p ((2⁻¹ • id) x) ∘SL (2⁻¹ • ContinuousLinearMap.id ℝ X)) x
  rw [k.fderiv];simp;/-> ⊢ cc * (2⁻¹ * (fderiv ℝ p (2⁻¹ • x)) v) = cc / 2 * (fderiv ℝ p (2⁻¹ • x)) v -/ ring
 have e (x):U (dl p) x=cc^2*(U p ((2⁻¹:ℝ)•x)/2-K p ((2⁻¹:ℝ)•x)/8):=by
  have:Q ((2⁻¹:ℝ)•x)=Q x*2:=by simp [Q,←smul_sub,norm_smul,Finset.sum_mul]
  simp only [U,this,K,T,D,mul_pow,←Finset.mul_sum,dl];/-> ⊢ ((cc / 2) ^ 2 * ∑ i, ∑ i_1, (fderiv ℝ p (2⁻¹ • x)) (vv i i_1) ^ 2) / 2 + Q x * (cc ^ 2 * p (2⁻¹ • x) ^ 2) = cc ^ 2 * (((∑ i, ∑ k, (fderiv ℝ p (2⁻¹ • x)) (vv i k) ^ 2) / 2 + Q x * 2 * p (2⁻¹ • x) ^ 2) / 2 - (∑ i, ∑ k, (fderiv ℝ p (2⁻¹ • x)) (vv i k) ^ 2) / 8) -/ ring
 simp only [e]
 --> ⊢ ∫ (x : X), cc ^ 2 * (U p (2⁻¹ • x) / 2 - K p (2⁻¹ • x) / 8) ≤ (∫ (x : X), U p x) / 2
 rw [sc fun x=>U p x/2-K p x/8,integral_sub (h.u.div_const _) (h.k.div_const _),integral_div]
 --> ⊢ (∫ (a : X), U p a) / 2 - ∫ (a : X), K p a / 8 ≤ (∫ (x : X), U p x) / 2
 exact sub_le_self _ (integral_nonneg fun x=>by unfold K T;/-> x : X  ⊢ 0 x ≤ (∑ i, ∑ k, (fderiv ℝ p x) (vv i k) ^ 2) / 8 -/ positivity)
def Fam (f:Fin 4→X→ℝ) (M:ℝ):=∀c:Fin 4→ℝ,∑a,c a^2=1→states.IsState (∑a,c a•f a) ∧ ∫x,U (∑a,c a•f a) x≤M
lemma fam (f:Fin 4→X→ℝ) (s:∀c:Fin 4→ℝ,∑a,c a^2=1→states.IsState (∑a,c a•f a)):∃M,Fam f M:=by
 have g (a):G (f a):=by
  have:states.IsState (f a):=by simpa using s (fun b=>if b=a then 1 else 0) (by simp)
  exact ⟨this.1,this.2.1⟩
 refine ⟨∫x,∑a,U (f a) x,fun c h=>⟨s c h,integral_mono (G.u ⟨(s c h).1,(s c h).2.1⟩) (integrable_finset_sum _ fun a _=>(g a).u) fun x=>?_⟩⟩
 --> c : Fin 4 → ℝ;  h : ∑ a, c a ^ 2 = 1;  x : X  ⊢ U (∑ a, c a • f a) x ≤ ∑ a, U (f a) x
 have C (y:Fin 4→ℝ):(∑a,c a*y a)^2≤∑a,y a^2:=by simpa [h] using Finset.sum_mul_sq_le_sq_mul_sq Finset.univ c y
 have D:=(HasFDerivAt.sum (u:=Finset.univ) fun a _=>((g a).d.differentiable (by simp) x).hasFDerivAt.const_smul (c a)).fderiv
 --> D : fderiv ℝ (∑ i, c i • f i) x = ∑ i, c i • fderiv ℝ (f i) x
 simp only [U,Finset.sum_add_distrib,←Finset.sum_div,←Finset.mul_sum]
 --> ⊢ K (∑ a, c a • f a) x / 2 + Q x * (∑ a, c a • f a) x ^ 2 ≤ (∑ i, K (f i) x) / 2 + Q x * ∑ i, f i x ^ 2
 refine add_le_add (div_le_div_of_nonneg_right ?_ (by norm_num)) (mul_le_mul_of_nonneg_left (by simpa using C (f · x)) (by unfold Q;/-> ⊢ 0 ≤ ∑ i, ∑ j < i, 1 / ‖x i - x j‖ -/ positivity))
 --> ⊢ K (∑ a, c a • f a) x ≤ ∑ i, K (f i) x
 unfold K T
 --> ⊢ ∑ i, ∑ k, (fderiv ℝ (∑ a, c a • f a) x) (vv i k) ^ 2 ≤ ∑ i, ∑ i_1, ∑ k, (fderiv ℝ (f i) x) (vv i_1 k) ^ 2
 refine le_of_le_of_eq (Finset.sum_le_sum fun i _=>?_) Finset.sum_comm
 --> i : Fin 7;  x✝ : i ∈ Finset.univ
 --> ⊢ ∑ k, (fderiv ℝ (∑ a, c a • f a) x) (vv i k) ^ 2 ≤ ∑ y, ∑ k, (fderiv ℝ (f y) x) (vv i k) ^ 2
 refine le_of_le_of_eq (Finset.sum_le_sum fun k _=>?_) Finset.sum_comm
 --> k : Fin 3;  x✝ : k ∈ Finset.univ
 --> ⊢ (fderiv ℝ (∑ a, c a • f a) x) (vv i k) ^ 2 ≤ ∑ y, (fderiv ℝ (f y) x) (vv i k) ^ 2
 rw [D];/-> ⊢ (∑ i, c i • fderiv ℝ (f i) x) (vv i k) ^ 2 ≤ ∑ y, (fderiv ℝ (f y) x) (vv i k) ^ 2 -/ simpa using C fun a=>fderiv ℝ (f a) x (vv i k)
lemma it {f M} (h:Fam f M) (n:ℕ):∃g,Fam g (M/2^n):=by
 induction n with
 --> ⊢ ∃ g, Fam g (M / 2 ^ 0)
 | zero=>exact ⟨f,by simpa using h⟩
 | succ n i=>
  --> i : ∃ g, Fam g (M / 2 ^ n)  ⊢ ∃ g, Fam g (M / 2 ^ (n + 1))
  obtain ⟨g,i⟩:=i
  --> g : Fin 4 → X → ℝ;  i : Fam g (M / 2 ^ n)
  refine ⟨fun a=>dl (g a),fun c h=>?_⟩
  --> c : Fin 4 → ℝ;  h : ∑ a, c a ^ 2 = 1
  --> ⊢ states.IsState (∑ a, c a • (fun a => dl (g a)) a) ∧ ∫ (x : X), U (∑ a, c a • (fun a => dl (g a)) a) x ≤ M / 2 ^ (n + 1)
  have e:∑a,c a•dl (g a)=dl (∑a,c a•g a):=by ext x;/-> x : X  ⊢ (∑ a, c a • dl (g a)) x = dl (∑ a, c a • g a) x -/ simp [dl,Finset.mul_sum,mul_left_comm]
  obtain ⟨s,l⟩:=i c h
  --> s : states.IsState (∑ a, c a • g a);  l : ∫ (x : X), U (∑ a, c a • g a) x ≤ M / 2 ^ n
  rw [e,pow_succ,←div_div]
  --> ⊢ states.IsState (dl (∑ a, c a • g a)) ∧ ∫ (x : X), U (dl (∑ a, c a • g a)) x ≤ M / 2 ^ n / 2
  exact ⟨ds s,by linarith [de ⟨s.1,s.2.1⟩]⟩
theorem main : Facts → Claim (-234.615) ∧ ¬Claim (7.778) := by
 intro _
 --> a✝ : Facts
 let S:={E|∃f:Fin 4→X→ℝ,∀c:Fin 4→ℝ,∑a,c a^2=1→states.IsState (∑a,c a•f a) ∧ states.energy (∑a,c a•f a)≤E}
 change _≤ sInf S ∧ ¬ _≤ sInf S
 --> ⊢ -234.615 ≤ sInf S ∧ ¬7.778 ≤ sInf S
 have L:∀E∈S,-234.615≤E:=by
  rintro E ⟨f,h⟩
  --> E : ℝ;  f : Fin 4 → X → ℝ
  --> h : ∀ (c : Fin 4 → ℝ), ∑ a, c a ^ 2 = 1 → states.IsState (∑ a, c a • f a) ∧ states.energy (∑ a, c a • f a) ≤ E
  have:=h (fun b=>if b=0 then 1 else 0) (by simp)
  --> this : states.IsState (∑ a, (if a = 0 then 1 else 0) • f a) ∧ states.energy (∑ a, (if a = 0 then 1 else 0) • f a) ≤ E
  exact (low this.1).trans this.2
 rcases S.eq_empty_or_nonempty with e|e
 --> e : S = ∅
 · rw [e];/-> ⊢ -234.615 ≤ sInf ∅ ∧ ¬7.778 ≤ sInf ∅ -/ norm_num
 --> e : S.Nonempty
 refine ⟨le_csInf e L,?_⟩
 --> ⊢ ¬7.778 ≤ sInf S
 obtain ⟨E,f,h⟩:=e
 --> E : ℝ;  f : Fin 4 → X → ℝ
 --> h : ∀ (c : Fin 4 → ℝ), ∑ a, c a ^ 2 = 1 → states.IsState (∑ a, c a • f a) ∧ states.energy (∑ a, c a • f a) ≤ E
 obtain ⟨M,m⟩:=fam f fun c k=>(h c k).1
 --> M : ℝ;  m : Fam f M
 obtain ⟨n,l⟩:=pow_unbounded_of_one_lt (10000*M) (one_lt_two (α:=ℝ))
 --> n : ℕ;  l : 10000 * M < 2 ^ n
 have:M/2^n≤0.0001:=by rw [div_le_iff₀ (by positivity)];/-> ⊢ M ≤ 1e-4 * 2 ^ n -/ linarith
 obtain ⟨g,k⟩:=it m n
 --> g : Fin 4 → X → ℝ;  k : Fam g (M / 2 ^ n)
 have:sInf S≤7.7779:=csInf_le ⟨_,L⟩ ⟨g,fun c h=>⟨(k c h).1,by linarith [(k c h).2,hu (k c h).1]⟩⟩
 linarith
```
